# Pd³⁹⁺: beta decay: bounds proved in Lean

## Problem

I want rigorous lower and upper bounds on the probability that a sudden change of nuclear charge, as in beta decay, leaves the electrons unexcited in the palladium ion Pd³⁹⁺. The charge of the nucleus goes from 46 to 47, and nothing else changes. The probability is the squared overlap of the lowest states of total spin 3/2 before and after. The Hamiltonian is the nonrelativistic Coulomb one, with a fixed point nucleus.

## Result

The exact value is between 0.0 and 0.999988651.

## The claim in Lean 4

```lean
import Mathlib

open MeasureTheory

abbrev Space := EuclideanSpace ℝ (Fin 3)

/-- `N` quantum particles: their masses, their potential energy, and a condition on their wave function. -/
structure Particles (N : ℕ) where
  mass : Fin N → ℝ
  potential : (Fin N → Space) → ℝ
  Allowed : ((Fin N → Space) → ℝ) → Prop

def Particles.IsState {N : ℕ} (S : Particles N) (ψ : (Fin N → Space) → ℝ) : Prop :=
  ContDiff ℝ (⊤ : ℕ∞) ψ ∧ HasCompactSupport ψ ∧ S.Allowed ψ ∧ ∫ x, ψ x ^ 2 = 1

noncomputable def kinetic {N : ℕ} (mass : Fin N → ℝ) (ψ : (Fin N → Space) → ℝ)
    (x : Fin N → Space) : ℝ :=
  ∑ i, ∑ k, fderiv ℝ ψ x (Pi.single i (EuclideanSpace.single k 1)) ^ 2 / (2 * mass i)

noncomputable def Particles.energy {N : ℕ} (S : Particles N) (ψ : (Fin N → Space) → ℝ) : ℝ :=
  ∫ x, (kinetic S.mass ψ x + S.potential x * ψ x ^ 2)

noncomputable def Particles.groundEnergy {N : ℕ} (S : Particles N) : ℝ :=
  sInf (S.energy '' {ψ | S.IsState ψ})

/-- The Pauli principle for electrons, of which the first `up` have spin up and the rest spin down. -/
def Pauli {N : ℕ} (up : ℕ) (ψ : (Fin N → Space) → ℝ) : Prop :=
  ∀ i j : Fin N, i ≠ j → (i.val < up ↔ j.val < up) → ∀ x, ψ (x ∘ Equiv.swap i j) = -ψ x

/-- The Coulomb energy of electrons at `x`, among nuclei given as (charge, position). -/
noncomputable def coulomb {N : ℕ} (nuclei : List (ℝ × Space)) (x : Fin N → Space) : ℝ :=
  ∑ i, ((∑ j ∈ Finset.Iio i, 1 / ‖x i - x j‖) - (nuclei.map fun n => n.1 / ‖x i - n.2‖).sum)

/-- The Coulomb repulsion of the nuclei, with each pair counted once. -/
noncomputable def nuclearRepulsion : List (ℝ × Space) → ℝ
  | [] => 0
  | n :: rest => (rest.map fun m => n.1 * m.1 / ‖n.2 - m.2‖).sum + nuclearRepulsion rest

/-- `N` electrons, `up` of them with spin up, among fixed nuclei. -/
noncomputable def molecule (N up : ℕ) (nuclei : List (ℝ × Space)) : Particles N where
  mass _ := 1
  potential x := coulomb nuclei x + nuclearRepulsion nuclei
  Allowed := Pauli up

/-- The same particles, with a further condition on their wave function. -/
def Particles.restrict {N : ℕ} (S : Particles N) (P : ((Fin N → Space) → ℝ) → Prop) : Particles N :=
  { S with Allowed := fun ψ => S.Allowed ψ ∧ P ψ }

/-- The same particles, with `V` added to their potential energy. -/
def Particles.perturb {N : ℕ} (S : Particles N) (V : (Fin N → Space) → ℝ) : Particles N :=
  { S with potential := fun x => S.potential x + V x }

/-- The energy levels, by the min-max principle. They are counted from 0, with multiplicity. -/
noncomputable def Particles.level {N : ℕ} (S : Particles N) (k : ℕ) : ℝ :=
  sInf {E | ∃ ψ : Fin (k + 1) → (Fin N → Space) → ℝ, ∀ c : Fin (k + 1) → ℝ, ∑ a, c a ^ 2 = 1 →
    S.IsState (∑ a, c a • ψ a) ∧ S.energy (∑ a, c a • ψ a) ≤ E}

noncomputable def mean {N : ℕ} (f ψ : (Fin N → Space) → ℝ) : ℝ :=
  ∫ x, f x * ψ x ^ 2

/-- The value of `A` in the ground state, or its least value if there are several: the lower limit of
`A ψ` as the energy of `ψ` tends to the lowest. -/
noncomputable def Particles.groundValue {N : ℕ} (S : Particles N) (A : ((Fin N → Space) → ℝ) → ℝ) : ℝ :=
  sSup {a | ∃ ε > 0, ∀ ψ, S.IsState ψ → S.energy ψ ≤ S.groundEnergy + ε → a ≤ A ψ}

/-- Fock's condition that the spin can't be raised. With `Pauli up`, it makes the total spin exactly `up - N / 2`. -/
def PureSpin {N : ℕ} (up : ℕ) (ψ : (Fin N → Space) → ℝ) : Prop :=
  ∀ j : Fin N, up ≤ j.val → ∀ x, ψ x = ∑ i : Fin N with i.val < up, ψ (x ∘ Equiv.swap i j)

/-- The value of `A` between the lowest states of `S` and `T`: the lower limit of `A ψ φ` as the
energies of `ψ` and `φ` tend to the lowest. -/
noncomputable def transitionValue {N M : ℕ} (S : Particles N) (T : Particles M)
    (A : ((Fin N → Space) → ℝ) → ((Fin M → Space) → ℝ) → ℝ) : ℝ :=
  sSup {a | ∃ ε > 0, ∀ ψ φ, S.IsState ψ → T.IsState φ →
    S.energy ψ ≤ S.groundEnergy + ε → T.energy φ ≤ T.groundEnergy + ε → a ≤ A ψ φ}

noncomputable def nuclei : List (ℝ × Space) :=
  [(46, !₂[0, 0, 0])]

noncomputable def decayed : List (ℝ × Space) :=
  [(47, !₂[0, 0, 0])]

noncomputable def before : Particles 7 :=
  (molecule 7 5 nuclei).restrict fun ψ =>
    PureSpin 5 ψ

noncomputable def after : Particles 7 :=
  (molecule 7 5 decayed).restrict fun ψ =>
    PureSpin 5 ψ

noncomputable def quantity : ℝ :=
  transitionValue before after fun ψ φ =>
    (∫ x, φ x * ψ x) ^ 2

def Claim (bound : ℝ) : Prop :=
  bound ≤ quantity
```

## Numerical facts

These assertions were checked in ball arithmetic. The proof assumes them, as the proposition `Facts` about exact real numbers, with their definitions in the namespace `Numerics`. A body of `...` stands for an array in the certificate.

```python
# Left out here: 62 repetitive lines, which define qm_gauss_derivative, qm_gauss_coefficient, qm_boys_down, qm_hermite_coulomb, qm_expansion, qm_product, qm_overlap, qm_slopes, qm_triple.

def aa(i: Nat) -> Real:
    return 590.0 if i == 0 else 26.0 if i == 4 else 84.0
def ll(i: Nat, k: Nat) -> Nat:
    return 1 if i == k+1 or (i == 4 and 0 < k) else 0
def ov(i: Nat, j: Nat) -> Real:
    return prod(qm_overlap(aa(i),0,ll(i,k),aa(j),0,ll(j,k)) for k in range(3))
def nn(i: Nat) -> Real:
    return 1/sqrt(ov(i,i))
assert all(0 < ov(i,i) for i in range(5))
assert all(i == j or ov(i,j) == 0 for i in range(5) for j in range(5))
def cc(i: Nat, j: Nat) -> Real:
    return 2*pi/(aa(i)+aa(j))*sum(qm_product(aa(i),0,ll(i,0),aa(j),0,ll(j,0),t)*(sum(qm_product(aa(i),0,ll(i,1),aa(j),0,ll(j,1),u)*(sum(qm_product(aa(i),0,ll(i,2),aa(j),0,ll(j,2),v)*(qm_hermite_coulomb((aa(i)+aa(j)),t,u,v,0,0,0)) for v in range(ll(i,2)+ll(j,2)+1))) for u in range(ll(i,1)+ll(j,1)+1))) for t in range(ll(i,0)+ll(j,0)+1))
def kk(i: Nat, k: Nat) -> Real:
    return prod(qm_slopes(aa(i),0,ll(i,j),aa(i),0,ll(i,j)) if j == k else qm_overlap(aa(i),0,ll(i,j),aa(i),0,ll(i,j)) for j in range(3))
def rr(i: Nat, j: Nat, k: Nat, l: Nat) -> Real:
    return 2*pi**2*sqrt(pi/((aa(i)+aa(j))+(aa(k)+aa(l))))/((aa(i)+aa(j))*(aa(k)+aa(l)))*sum(qm_product(aa(i),0,ll(i,0),aa(j),0,ll(j,0),t)*(sum(qm_product(aa(i),0,ll(i,1),aa(j),0,ll(j,1),u)*(sum(qm_product(aa(i),0,ll(i,2),aa(j),0,ll(j,2),v)*(sum(qm_product(aa(k),0,ll(k,0),aa(l),0,ll(l,0),x)*(sum(qm_product(aa(k),0,ll(k,1),aa(l),0,ll(l,1),y)*(sum(qm_product(aa(k),0,ll(k,2),aa(l),0,ll(l,2),z)*((-1)**(x+y+z)*qm_hermite_coulomb((aa(i)+aa(j))*(aa(k)+aa(l))/((aa(i)+aa(j))+(aa(k)+aa(l))),t+x,u+y,v+z,0,0,0)) for z in range(ll(k,2)+ll(l,2)+1))) for y in range(ll(k,1)+ll(l,1)+1))) for x in range(ll(k,0)+ll(l,0)+1))) for v in range(ll(i,2)+ll(j,2)+1))) for u in range(ll(i,1)+ll(j,1)+1))) for t in range(ll(i,0)+ll(j,0)+1))
def gg(i: Nat, j: Nat, k: Nat, l: Nat) -> Real:
    return nn(i)*nn(j)*nn(k)*nn(l)*rr(i,j,k,l)
def hh(i: Nat) -> Real:
    return nn(i)*(nn(i)*(sum(kk(i,k)/2 for k in range(3))-46*cc(i,i)))
assert show(sum(hh(i) for i in range(5))+sum(hh(i) for i in range(2))+(sum(gg(i,i,j,j)-gg(i,j,j,i) for i in range(5) for j in range(5))+sum(gg(i,i,j,j)-gg(i,j,j,i) for i in range(2) for j in range(2))+sum(gg(i,i,j,j) for i in range(5) for j in range(2))+sum(gg(i,i,j,j) for i in range(2) for j in range(5)))/2) <= -2670
```

The calls to `show` printed:

```text
[-2685.581198221785175776507 +/- 2.40e-22]
```

## Proof

Comments that start with `-->` or `/->` are Lean's own output: what is new in the first goal and its hypotheses before the next tactic, apart from very long entries. In them, … is a subterm that hasn't changed since that goal or hypothesis was last shown.

```lean
-- Left out here: 1040 repetitive declarations (Config, unit, unitOf, …, gto_repulsion).
section
open QM
lemma blk (f : Fin 7 → Fin 7 → ℝ) : (Matrix.of fun i k => sameSpin 5 i k * f i k).det =
  (Matrix.of fun i k : Fin 5 => f (Fin.castAdd 2 i) (Fin.castAdd 2 k)).det * (f 5 5*f 6 6-f 5 6*f 6 5) := by
  rw [← Matrix.det_submatrix_equiv_self (finSumFinEquiv (m:=5) (n:=2)), ← Matrix.det_fin_two_of, ← Matrix.det_fromBlocks_zero₂₁ _ 0]
  --> ⊢ (….submatrix ⇑finSumFinEquiv ⇑finSumFinEquiv).det = (Matrix.fromBlocks … 0 0 !![f 5 5, f 5 6; f 6 5, f 6 6]).det
  congr 1
  --> ⊢ … ⇑finSumFinEquiv ⇑finSumFinEquiv = Matrix.fromBlocks … 0 0 !![f 5 5, f 5 6; f 6 5, f 6 6]
  ext (i|i) (k|k) <;> fin_cases i <;> fin_cases k <;> simp [sameSpin, finSumFinEquiv]
lemma cram (M : Matrix (Fin 5) (Fin 5) ℝ) (v : Fin 5 → ℝ) (k) : ∑ i, M i k*(M.updateRow i v).det = M.det*v k := by
  simpa [Matrix.mulVec, dotProduct, Matrix.cramer_transpose_apply] using congrFun (Matrix.mulVec_cramer M.transpose v) k
lemma pureS (b : ℕ → Orbital) : PureSpin 5 (occupy 7 5 b b) := …  -- left out, as it's proved elsewhere
end

-- Module B
section
open QM
noncomputable section
def At (Z : ℝ) := (molecule 7 5 [(Z,0)]).restrict (PureSpin 5)
def ww (x : Config 7) : ℝ := ∑ i, 1/‖x i-0‖
def vv (x : Config 7) : ℝ := ∑ i, ∑ j ∈ Finset.Iio i, 1/‖x i-x j‖
def TT (f : Config 7 → ℝ) := ∑ i, ∫ x, gradSqOf i f x
variable {f g : Config 7 → ℝ}
lemma en (Z) (h : Test f) : (At Z).energy f = TT f/2+mean vv f-Z*mean ww f := by
  rw [QM.energy_eq (S:=At Z) (Weight.molecule 5 _) h.trial]
  --> ⊢ ∑ i, (∫ (x : Config 7), gradSqOf i f x) / (2 * (At Z).mass i) + ∫ (x : Fin 7 → Space), (At Z).potential x * f x ^ 2 = …
  have p (x) : (At Z).potential x*f x^2 = vv x*f x^2-Z*(ww x*f x^2) := by
    simp [At, Particles.restrict, molecule, coulomb, nuclearRepulsion, vv, ww, div_eq_mul_inv, ← Finset.mul_sum]; /-> ⊢ (∑ x_1, ∑ x_2 < x_1, ‖x x_1 - x x_2‖⁻¹ - Z * ∑ i, ‖x i‖⁻¹) * f x ^ 2 = (∑ x_1, ∑ x_2 < x_1, ‖x x_1 - x x_2‖⁻¹) * f x ^ 2 - Z * ((∑ i, ‖x i‖⁻¹) * f x ^ 2) -/ ring
  simp only [p]
  --> ⊢ … + ∫ (x : Fin 7 → Space), vv x * f x ^ 2 - Z * (ww x * f x ^ 2) = …
  rw [integral_sub (by unfold vv; fun_prop) (by unfold ww; fun_prop), integral_const_mul]
  --> ⊢ … + ((∫ (a : Fin 7 → Space), vv a * f a ^ 2) - Z * ∫ (a : Fin 7 → Space), ww a * f a ^ 2) = …
  simp [At, Particles.restrict, molecule, TT, mean, Finset.sum_div, add_sub_assoc]
lemma sc {Z Y} (R : Regular (At Z)) (h : (At Y).IsState f) (t : ℝ) (ht : 0<t) :
    (At Z).groundEnergy ≤ t^2*TT f/2+t*mean vv f-Z*t*mean ww f := by
  have S := fun f : Config 7 → ℝ => similarity (LinearIsometryEquiv.refl ℝ Space) 0 ht f
  simp only [LinearIsometryEquiv.coe_refl, id, add_zero] at S
  --> S : ∀ (f : Config 7 → ℝ), (∫ (x : Config 7), f fun i => t • x i) = (∫ (x : Config 7), f x) / t ^ (7 * 3) ∧ (Test f → Test fun x => f fun i => t • x i) ∧ ∀ (j : Fin 7) (x : Config 7), gradSqOf j (fun x => f fun i => t • x i) x = t ^ 2 * gradSqOf j f fun i => t • x i
  have T := (S f).2.1 ⟨h.1,h.2.1⟩
  --> T : Test fun x => f fun i => t • x i
  have a := R.le_groundEnergy_iff.1 le_rfl _ T
    ⟨fun i j a b x => h.2.2.1.1 i j a b (fun i => t • x i), fun j a x => h.2.2.1.2 j a (fun i => t • x i)⟩
  --> a : (At Z).groundEnergy * ∫ (x : Fin 7 → Space), (f fun i => t • x i) ^ 2 ≤ (At Z).energy fun x => f fun i => t • x i
  have m (w : Config 7 → ℝ) (hw : ∀ x : Config 7, w (fun i => t • x i) = w x*t⁻¹) :
      mean w (fun x => f fun i => t • x i) = t*(mean w f/t^(7*3)) := by
    unfold mean
    --> ⊢ ∫ (x : Fin 7 → Space), w x * (fun x => f fun i => t • x i) x ^ 2 = t * ((∫ (x : Fin 7 → Space), w x * f x ^ 2) / t ^ (7 * 3))
    rw [← (S fun x => w x*f x^2).1, ← integral_const_mul]
    --> ⊢ … = ∫ (a : Config 7), t * ((w fun i => t • a i) * (f fun i => t • a i) ^ 2)
    congr 1; ext x; rw [hw]; /-> x : Fin 7 → Space  ⊢ w x * (fun x => f fun i => t • x i) x ^ 2 = t * (w x * t⁻¹ * (f fun i => t • x i) ^ 2) -/ field_simp
  have k : TT (fun x => f fun i => t • x i) = t^2*(TT f/t^(7*3)) := by
    simp only [TT, (S f).2.2, integral_const_mul, fun i => (S (gradSqOf i f)).1, Finset.sum_div, Finset.mul_sum]
  rw [en Z T, (S fun x => f x^2).1, h.2.2.2, k, m vv, m ww] at a
  --> a : (At Z).groundEnergy * (1 / t ^ (7 * 3)) ≤ t ^ 2 * (TT f / t ^ (7 * 3)) / 2 + t * (mean vv f / t ^ (7 * 3)) - Z * (t * (mean ww f / t ^ (7 * 3)))
  · apply (div_le_div_iff_of_pos_right (pow_pos ht (7*3))).1
    --> ⊢ (At Z).groundEnergy / t ^ (7 * 3) ≤ (t ^ 2 * TT f / 2 + t * mean vv f - Z * t * mean ww f) / t ^ (7 * 3)
    linear_combination a
  --> a : (At Z).groundEnergy * (1 / t ^ (7 * 3)) ≤ t ^ 2 * (TT f / t ^ (7 * 3)) / 2 + t * (mean vv f / t ^ (7 * 3)) - Z * mean ww fun x => f fun i => t • x i
  --> ⊢ ∀ (x : Config 7), (ww fun i => t • x i) = ww x * t⁻¹
  · intro x; /-> x : Config 7 -/ simp [ww, norm_smul, abs_of_pos ht, Finset.sum_mul]
  --> a : (At Z).groundEnergy * (1 / t ^ (7 * 3)) ≤ (t ^ 2 * (TT f / t ^ (7 * 3)) / 2 + mean vv fun x => f fun i => t • x i) - Z * mean ww fun x => f fun i => t • x i
  --> ⊢ ∀ (x : Config 7), (vv fun i => t • x i) = vv x * t⁻¹
  · intro x; simp [vv, ← smul_sub, norm_smul, abs_of_pos ht, Finset.sum_mul]
lemma dw (hf : Test f) (hg : Test g) (a : ∫ x, f x^2=1) (b : ∫ x, g x^2=1) (s : ℝ) (hs : s^2=1) :
    mean ww g-mean ww f ≤ 210000*(1-s*∫ x, g x*f x)+
      (4*(TT f+TT g)-40*(mean ww f+mean ww g)+5600)/30000 := by
  have k (i : Fin 7) : (∫ x, 1/‖x i-0‖*g x^2)-(∫ x, 1/‖x i-0‖*f x^2) ≤ 30000*(1-s*∫ x, g x*f x)+
      (4*((∫ x, gradSqOf i f x)+∫ x, gradSqOf i g x)-40*((∫ x, 1/‖x i-0‖*g x^2)+∫ x, 1/‖x i-0‖*f x^2)+800)/30000 := by
    have p : 0 ≤ ∫ x, (449400400*f x^2+450600400*g x^2-(900000000*s)*(g x*f x)+1/‖x i-0‖^2*f x^2+1/‖x i-0‖^2*g x^2+29960*(1/‖x i-0‖*f x^2)-30040*(1/‖x i-0‖*g x^2)) := by
      refine integral_nonneg fun x => ?_
      --> x : Config 7
      --> ⊢ 0 x ≤ 449400400 * f x ^ 2 + 450600400 * g x ^ 2 - 900000000 * s * (g x * f x) + 1 / ‖x i - 0‖ ^ 2 * f x ^ 2 + 1 / ‖x i - 0‖ ^ 2 * g x ^ 2 + 29960 * (1 / ‖x i - 0‖ * f x ^ 2) - 30040 * (1 / ‖x i - 0‖ * g x ^ 2)
      simp only [Pi.zero_apply, ← one_div_pow]
      --> ⊢ 0 ≤ … + (1 / ‖x i - 0‖) ^ 2 * f x ^ 2 + (1 / ‖x i - 0‖) ^ 2 * g x ^ 2 + 29960 * (1 / ‖x i - 0‖ * f x ^ 2) - 30040 * (1 / ‖x i - 0‖ * g x ^ 2)
      generalize 1/‖x i-0‖=w
      --> w : ℝ  ⊢ 0 ≤ … + w ^ 2 * f x ^ 2 + w ^ 2 * g x ^ 2 + 29960 * (w * f x ^ 2) - 30040 * (w * g x ^ 2)
      have p := sq_nonneg (30000*(g x-s*f x)-(w-20)*(g x+s*f x))
      --> p : 0 ≤ (30000 * (g x - s * f x) - (w - 20) * (g x + s * f x)) ^ 2
      have q := sq_nonneg ((w-20)*(g x-s*f x))
      --> q : 0 ≤ ((w - 20) * (g x - s * f x)) ^ 2
      rcases sq_eq_one_iff.1 hs with rfl|rfl <;> linarith
    simp (disch := fun_prop) only [integral_add, integral_sub, integral_const_mul] at p
    --> p : 0 ≤ ((((((449400400 * ∫ (a : Config 7), f a ^ 2) + 450600400 * ∫ (a : Config 7), g a ^ 2) - 900000000 * s * ∫ (a : Config 7), g a * f a) + ∫ (a : Config 7), 1 / ‖a i - 0‖ ^ 2 * f a ^ 2) + ∫ (a : Config 7), 1 / ‖a i - 0‖ ^ 2 * g a ^ 2) + 29960 * ∫ (a : Config 7), 1 / ‖a i - 0‖ * f a ^ 2) - 30040 * ∫ (a : Config 7), 1 / ‖a i - 0‖ * g a ^ 2
    linarith [hardy_nucleus hf i 0, hardy_nucleus hg i 0]
  simp (disch := fun_prop) only [mean, ww, TT, Finset.sum_mul, integral_finsetSum]
  --> ⊢ (∑ i, ∫ (a : Fin 7 → Space), 1 / ‖a i - 0‖ * g a ^ 2) - ∑ i, ∫ (a : Fin 7 → Space), 1 / ‖a i - 0‖ * f a ^ 2 ≤ … + (4 * ((∑ i, ∫ (x : Config 7), gradSqOf i f x) + ∑ i, ∫ (x : Config 7), gradSqOf i g x) - 40 * ((∑ i, ∫ (a : Fin 7 → Space), 1 / ‖a i - 0‖ * f a ^ 2) + ∑ i, ∫ (a : Fin 7 → Space), 1 / ‖a i - 0‖ * g a ^ 2) + 5600) / 30000
  simp only [Fin.sum_univ_seven]
  linarith [k 0,k 1,k 2,k 3,k 4,k 5,k 6]
lemma key (R : Regular (At 46)) (S : Regular (At 47)) (U : (At 46).groundEnergy ≤ -2670)
    (hf : (At 46).IsState f) (hg : (At 47).IsState g)
    (a : (At 46).energy f ≤ (At 46).groundEnergy+1e-14) (b : (At 47).energy g ≤ (At 47).groundEnergy+1e-14) :
    (∫ x, g x*f x)^2 ≤ 0.99998865 := by
  have F : Test f := ⟨hf.1,hf.2.1⟩
  have G : Test g := ⟨hg.1,hg.2.1⟩
  rw [en _ F] at a
  --> a : TT f / 2 + mean vv f - 46 * mean ww f ≤ (At 46).groundEnergy + 1e-14
  rw [en _ G] at b
  --> b : TT g / 2 + mean vv g - 47 * mean ww g ≤ (At 47).groundEnergy + 1e-14
  have := sc R hf 1.0000001 (by norm_num)
  --> this : (At 46).groundEnergy ≤ 1.0000001 ^ 2 * TT f / 2 + 1.0000001 * mean vv f - 46 * 1.0000001 * mean ww f
  have := sc R hf 0.9999999 (by norm_num)
  --> this : (At 46).groundEnergy ≤ 0.9999999 ^ 2 * TT f / 2 + 0.9999999 * mean vv f - 46 * 0.9999999 * mean ww f
  have := sc S hg 1.0000001 (by norm_num)
  --> this : (At 47).groundEnergy ≤ 1.0000001 ^ 2 * TT g / 2 + 1.0000001 * mean vv g - 47 * 1.0000001 * mean ww g
  have := sc S hg 0.9999999 (by norm_num)
  --> this : (At 47).groundEnergy ≤ 0.9999999 ^ 2 * TT g / 2 + 0.9999999 * mean vv g - 47 * 0.9999999 * mean ww g
  have := sc S hf (47/46) (by norm_num)
  --> this : (At 47).groundEnergy ≤ (47 / 46) ^ 2 * TT f / 2 + 47 / 46 * mean vv f - 47 * (47 / 46) * mean ww f
  have := sc R hg (46/47) (by norm_num)
  --> this : (At 46).groundEnergy ≤ (46 / 47) ^ 2 * TT g / 2 + 46 / 47 * mean vv g - 46 * (46 / 47) * mean ww g
  have : 0 ≤ mean vv f := by unfold mean vv; /-> ⊢ 0 ≤ ∫ (x : Fin 7 → Space), (∑ i, ∑ j < i, 1 / ‖x i - x j‖) * f x ^ 2 -/ positivity
  have k (s : ℝ) (hs : s^2=1) : s*(∫ x, g x*f x) ≤ 0.99999432 := by
    have := dw F G hf.2.2.2 hg.2.2.2 s hs
    --> this : mean ww g - mean ww f ≤ 210000 * (1 - s * ∫ (x : Config 7), g x * f x) + (4 * (TT f + TT g) - 40 * (mean ww f + mean ww g) + 5600) / 30000
    linarith
  nlinarith only [k 1 (by norm_num), k (-1) (by norm_num)]
end
end

-- Module C
def C.Facts : Prop :=
  (∀ «i» : ℕ, «i» < (5 : ℕ) → ((0 : ℝ) < (Numerics.«ov» «i» «i»))) ∧
  (∀ «i» : ℕ, «i» < (5 : ℕ) → (∀ «j» : ℕ, «j» < (5 : ℕ) → ((«i» = «j») ∨ ((Numerics.«ov» «i» «j») = (0 : ℝ))))) ∧
  (((((∑ «i» ∈ Finset.range (5 : ℕ), (Numerics.«hh» «i»)) + (∑ «i» ∈ Finset.range (2 : ℕ), (Numerics.«hh» «i»))) + (((((∑ «i» ∈ Finset.range (5 : ℕ), (∑ «j» ∈ Finset.range (5 : ℕ), ((Numerics.«gg» «i» «i» «j» «j») - (Numerics.«gg» «i» «j» «j» «i»)))) + (∑ «i» ∈ Finset.range (2 : ℕ), (∑ «j» ∈ Finset.range (2 : ℕ), ((Numerics.«gg» «i» «i» «j» «j») - (Numerics.«gg» «i» «j» «j» «i»))))) + (∑ «i» ∈ Finset.range (5 : ℕ), (∑ «j» ∈ Finset.range (2 : ℕ), (Numerics.«gg» «i» «i» «j» «j»)))) + (∑ «i» ∈ Finset.range (2 : ℕ), (∑ «j» ∈ Finset.range (5 : ℕ), (Numerics.«gg» «i» «i» «j» «j»)))) / (2 : ℝ)))) ≤ (-(2670 : ℝ))) ∧
  True
section
section
open QM Numerics
lemma ap (i) : 0<aa i := by unfold aa; /-> ⊢ 0 < if i = 0 then 590.0 else if i = 4 then 26.0 else 84.0 -/ split_ifs <;> norm_num
lemma app (i j) : 0<aa i+aa j := add_pos (ap i) (ap j)
noncomputable def GG (i : ℕ) := gto (aa i) 0 (fun k => ll i k)
noncomputable def bb (i : ℕ) : Orbital := fun x => nn i*GG i x
@[fun_prop] lemma tG (i) : Trial (GG i) := by have := ap i; unfold GG; /-> this : 0 < aa i  ⊢ Trial (gto (aa i) 0 fun k => ll i ↑k) -/ fun_prop (disch := assumption)
lemma ob (i j) : ∫ x, bb i x*bb j x = nn i*nn j*ov i j := by
  have : ∫ x, GG i x*GG j x = ov i j := by
    unfold GG; rw [gto_overlap (app i j)]; /-> ⊢ ∏ k, qm_overlap (aa i) (WithLp.ofLp 0 k) (ll i ↑k) (aa j) (WithLp.ofLp 0 k) (ll j ↑k) = ov i j -/ simp [ov, Finset.prod_range]
  rw [← this, ← integral_const_mul]; congr 1; ext x; unfold bb; /-> x : Space  ⊢ nn i * GG i x * (nn j * GG j x) = nn i * nn j * (GG i x * GG j x) -/ ring
lemma gb (i j k l) : ∫ x, ∫ y, (bb i*bb j) x*(bb k*bb l) y/‖x-y‖ = gg i j k l := by
  have : ∫ x, ∫ y, GG i x*GG j x*(GG k y*GG l y)/‖x-y‖ = rr i j k l := by
    unfold GG; rw [gto_repulsion (app i j) (app k l)]; simp [rr, hermiteSum, hermiteCoulomb_eq, productCentre]
  simp only [gg, ← this, ← integral_const_mul]; congr 1; ext x; congr 1; ext y; simp only [bb, Pi.mul_apply]; /-> x y : Space  ⊢ nn i * GG i x * (nn j * GG j x) * (nn k * GG k y * (nn l * GG l y)) / ‖x - y‖ = nn i * nn j * nn k * nn l * (GG i x * GG j x * (GG k y * GG l y) / ‖x - y‖) -/ ring
lemma hb (i) : form₁ (fun y => -(46/‖y-0‖)) (bb i) (bb i) = hh i := by
  have c : ∫ x, 1/‖x-0‖*(GG i x*GG i x) = cc i i := by
    unfold GG; rw [gto_coulomb (app i i)]; /-> ⊢ (2 * Real.pi / (aa i + aa i) * hermiteSum (aa i) 0 (fun k => ll i ↑k) (aa i) 0 (fun k => ll i ↑k) fun t => hermiteCoulomb 0 (aa i + aa i) t (productCentre (aa i) 0 (aa i) 0 - 0)) = cc i i -/ simp [cc, hermiteSum, hermiteCoulomb_eq, productCentre]
  have k (k : Fin 3) : ∫ x, pd (unit k) (GG i) x*pd (unit k) (GG i) x = kk i k := by
    unfold GG; rw [gto_slopes (app i i)]; /-> ⊢ (∏ j, if j = k then qm_slopes (aa i) (WithLp.ofLp 0 j) (ll i ↑j) (aa i) (WithLp.ofLp 0 j) (ll i ↑j) else qm_overlap (aa i) (WithLp.ofLp 0 j) (ll i ↑j) (aa i) (WithLp.ofLp 0 j) (ll i ↑j)) = kk i ↑k -/ simp [kk, Finset.prod_range, Fin.val_inj]
  have e (y : Space) : -(46/‖y-0‖) = -46*(1/‖y-0‖) := by ring
  unfold bb
  --> ⊢ (form₁ (fun y => -(46 / ‖y - 0‖)) (fun x => nn i * GG i x) fun x => nn i * GG i x) = hh i
  rw [form₁_const_mul, form₁_comm, form₁_const_mul, form₁_eq]
  --> ⊢ nn i * (nn i * (∑ k, (∫ (x : Space), pd (unit k) (GG i) x * pd (unit k) (GG i) x) / 2 + ∫ (x : Space), -(46 / ‖x - 0‖) * (GG i x * GG i x))) = hh i
  · simp only [k,e,mul_assoc,integral_const_mul,c,hh,Finset.sum_range]; /-> ⊢ nn i * (nn i * (∑ x, kk i ↑x / 2 + -46 * cc i i)) = nn i * (nn i * (∑ i_1, kk i ↑i_1 / 2 - 46 * cc i i)) -/ ring
  --> ⊢ Weight fun y => -(46 / ‖y - 0‖)
  all_goals fun_prop
end
end

-- Module Main
theorem Facts.C (h : _root_.Facts) : C.Facts :=
  ⟨h.1, h.2.1, h.2.2.1, trivial⟩
section
open QM Numerics
theorem main : Facts → Claim (0.0) ∧ ¬Claim (0.999988651) := by
  intro h
  --> h : Facts
  obtain ⟨p,o,e⟩ := h.C
  --> p : ∀ i < 5, 0 < ov i i;  o : ∀ i < 5, ∀ j < 5, i = j ∨ ov i j = 0
  --> e : ∑ i ∈ Finset.range 5, hh i + ∑ i ∈ Finset.range 2, hh i + (∑ i ∈ Finset.range 5, ∑ j ∈ Finset.range 5, (gg i i j j - gg i j j i) + ∑ i ∈ Finset.range 2, ∑ j ∈ Finset.range 2, (gg i i j j - gg i j j i) + ∑ i ∈ Finset.range 5, ∑ j ∈ Finset.range 2, gg i i j j + ∑ i ∈ Finset.range 2, ∑ j ∈ Finset.range 5, gg i i j j) / 2 ≤ -2670 ∧ True
  have O (n) (hn : n≤5) : Orbitals n bb := by
    refine ⟨fun i _ => by unfold bb; fun_prop, fun i hi j hj => ?_⟩
    --> i : ℕ;  hi : i < n;  j : ℕ;  hj : j < n  ⊢ ∫ (y : Space), bb i y * bb j y = if i = j then 1 else 0
    rw [ob]
    --> ⊢ nn i * nn j * ov i j = if i = j then 1 else 0
    split_ifs with q
    --> q : i = j  ⊢ nn i * nn j * ov i j = 1
    · subst q
      --> hj : i < n  ⊢ nn i * nn i * ov i i = 1
      have : 0<ov i i := by simpa using p i (by first | omega | (simp; omega))
      unfold nn; field_simp; /-> ⊢ ov i i = √(ov i i) ^ 2 -/ simp [this.le]
    --> q : ¬i = j  ⊢ nn i * nn j * ov i j = 0
    · have := (o i (by first | omega | (simp; omega)) j (by first | omega | (simp; omega))).resolve_left q
      --> this : ov i j = 0
      simp [this]
  have O5 := O 5 le_rfl
  --> O5 : Orbitals 5 bb
  have O2 := O 2 (by omega)
  --> O2 : Orbitals 2 bb
  obtain ⟨t,pa,n⟩ := occupy_spec (N:=7) O5 O2 rfl
  --> t : Trial (occupy 7 5 bb bb);  pa : Pauli 5 (occupy 7 5 bb bb)
  --> n : ∫ (x : Config 7), occupy 7 5 bb bb x ^ 2 = 1
  have ad (Z) : Admits (At Z).Allowed (occupy 7 5 bb bb) :=
    ((smoothable_pauli 5).and (smoothable_spin 5)).admits t ⟨pa,pureS bb⟩
  have R (Z) : Regular (At Z) := (regular_molecule 7 5 _).restrict (ad Z) (by rw [n]; norm_num) (by
    --> Z : ℝ
    --> ⊢ ∀ (t : ℝ) (f g : Config 7 → ℝ), Test f → Test g → PureSpin 5 f → PureSpin 5 g → PureSpin 5 fun x => t * f x + g x
    intro t f g _ _ a b j hj x
    --> t : ℝ;  f g : Config 7 → ℝ;  a✝¹ : Test f;  a✝ : Test g;  a : PureSpin 5 f;  b : PureSpin 5 g
    --> j : Fin 7;  hj : 5 ≤ ↑j;  x : Fin 7 → Space
    --> ⊢ (fun x => t * f x + g x) x = ∑ i with ↑i < 5, (fun x => t * f x + g x) (x ∘ ⇑(Equiv.swap i j))
    simp only [Finset.sum_add_distrib, ← Finset.mul_sum, ← a j hj x, ← b j hj x])
  have U : (At 46).groundEnergy ≤ -2670 := by
    apply (R 46).groundEnergy_le (ad 46) (by rw [n]; /-> ⊢ 0 < 1 -/ norm_num)
    --> ⊢ (At 46).energy (occupy 7 5 bb bb) ≤ -2670 * ∫ (x : Config 7), occupy 7 5 bb bb x ^ 2
    change (molecule 7 5 [(46,0)]).energy _ ≤ _
    --> ⊢ (molecule 7 5 [(46, 0)]).energy (occupy 7 5 bb bb) ≤ -2670 * ∫ (x : Config 7), occupy 7 5 bb bb x ^ 2
    rw [n, ← form_self, (elements_molecule 7 5 _).single O5 O2 rfl]
    simp only [gb, nuclearRepulsion, List.map_cons, List.map_nil, List.sum_cons, List.sum_nil, add_zero, zero_add, hb, mul_one]
    --> ⊢ ∑ x ∈ Finset.range 5, hh x + ∑ x ∈ Finset.range 2, hh x + (∑ x ∈ Finset.range 5, ∑ x_1 ∈ Finset.range 5, (gg x x x_1 x_1 - gg x x_1 x_1 x) + ∑ x ∈ Finset.range 2, ∑ x_1 ∈ Finset.range 2, (gg x x x_1 x_1 - gg x x_1 x_1 x) + ∑ x ∈ Finset.range 5, ∑ x_1 ∈ Finset.range 2, gg x x x_1 x_1 + ∑ x ∈ Finset.range 2, ∑ x_1 ∈ Finset.range 5, gg x x x_1 x_1) / 2 ≤ -2670
    exact e.1
  have z : (!₂[0,0,0] : Space)=0 := by ext i; /-> i : Fin 3  ⊢ !₂[0, 0, 0].ofLp i = WithLp.ofLp 0 i -/ fin_cases i <;> rfl
  have b : before=At 46 := by unfold before nuclei; rw [z]; /-> ⊢ ((molecule 7 5 [(46, 0)]).restrict fun ψ => PureSpin 5 ψ) = At 46 -/ rfl
  have a : after=At 47 := by unfold after decayed; rw [z]; /-> ⊢ ((molecule 7 5 [(47, 0)]).restrict fun ψ => PureSpin 5 ψ) = At 47 -/ rfl
  have fin (s : Set ℝ) (m : 0∈s) (u : ∀ x∈s, x≤0.99998865) : 0.0 ≤ sSup s ∧ ¬ 0.999988651 ≤ sSup s := by
    have := le_csSup ⟨_,u⟩ m
    --> this : 0 ≤ sSup s
    have := csSup_le ⟨_,m⟩ u
    --> this : sSup s ≤ 0.99998865
    constructor <;> linarith
  unfold Claim quantity transitionValue
  rw [a,b]
  apply fin
  --> ⊢ 0 ∈ {a | ∃ ε > 0, ∀ (ψ φ : (Fin 7 → Space) → ℝ), (At 46).IsState ψ → (At 47).IsState φ → (At 46).energy ψ ≤ (At 46).groundEnergy + ε → (At 47).energy φ ≤ (At 47).groundEnergy + ε → a ≤ (fun ψ φ => (∫ (x : Fin 7 → Space), φ x * ψ x) ^ 2) ψ φ}
  · exact ⟨1,one_pos,fun _ _ _ _ _ _ => sq_nonneg _⟩
  --> ⊢ ∀ x ∈ {a | ∃ ε > 0, ∀ (ψ φ : (Fin 7 → Space) → ℝ), (At 46).IsState ψ → (At 47).IsState φ → (At 46).energy ψ ≤ (At 46).groundEnergy + ε → (At 47).energy φ ≤ (At 47).groundEnergy + ε → a ≤ (fun ψ φ => (∫ (x : Fin 7 → Space), φ x * ψ x) ^ 2) ψ φ}, x ≤ 0.99998865
  rintro x ⟨ε,he,H⟩
  --> x ε : ℝ;  he : ε > 0
  --> H : ∀ (ψ φ : (Fin 7 → Space) → ℝ), (At 46).IsState ψ → (At 47).IsState φ → (At 46).energy ψ ≤ (At 46).groundEnergy + ε → (At 47).energy φ ≤ (At 47).groundEnergy + ε → x ≤ (fun ψ φ => (∫ (x : Fin 7 → Space), φ x * ψ x) ^ 2) ψ φ
  have ex (Z) : ∃ f, (At Z).IsState f ∧ (At Z).energy f < (At Z).groundEnergy+min ε 1e-14 := by
    have := (R Z).neBot
    --> this : (nearGround (At Z)).NeBot
    exact (nearGround_state (lt_add_of_pos_right _ (by positivity))).exists
  obtain ⟨f,F,f'⟩ := ex 46
  --> f : (Fin 7 → Space) → ℝ;  F : (At 46).IsState f
  --> f' : (At 46).energy f < (At 46).groundEnergy + min ε 1e-14
  obtain ⟨g,G,g'⟩ := ex 47
  --> g : (Fin 7 → Space) → ℝ;  G : (At 47).IsState g
  --> g' : (At 47).energy g < (At 47).groundEnergy + min ε 1e-14
  have := min_le_left ε 1e-14
  --> this : min ε 1e-14 ≤ ε
  have := min_le_right ε 1e-14
  --> this : min ε 1e-14 ≤ 1e-14
  exact (H f g F G (by linarith) (by linarith)).trans (key (R _) (R _) U F G (by linarith) (by linarith))
end
```
